# Turning C₄H₁₀BBe into C₃H₁₀BLiN: bounds proved in Lean

## Problem

I want rigorous lower and upper bounds on the change in the ground-state energy of a model transition state for passing a hydrogen atom from C₃H₈ to CH₂BBe when the charge of C13 rises to 7 and the charge of Be12 falls to 3, in hartree. It keeps its 43 electrons, and no nucleus moves. The number after an element's symbol is that nucleus's place in the list, counted from 1. The Hamiltonian is the nonrelativistic Coulomb one, with fixed point nuclei, and each energy includes their repulsion. The Lean file below gives their positions in bohr. Each energy is the infimum over states of every spin.

## Result

The exact value is between -862.854 and 586.792.

## The claim in Lean 4

```lean
import Mathlib

open MeasureTheory

abbrev Space := EuclideanSpace ℝ (Fin 3)

/-- `N` quantum particles: their masses, their potential energy, and a condition on their wave function. -/
structure Particles (N : ℕ) where
  mass : Fin N → ℝ
  potential : (Fin N → Space) → ℝ
  Allowed : ((Fin N → Space) → ℝ) → Prop

def Particles.IsState {N : ℕ} (S : Particles N) (ψ : (Fin N → Space) → ℝ) : Prop :=
  ContDiff ℝ (⊤ : ℕ∞) ψ ∧ HasCompactSupport ψ ∧ S.Allowed ψ ∧ ∫ x, ψ x ^ 2 = 1

noncomputable def kinetic {N : ℕ} (mass : Fin N → ℝ) (ψ : (Fin N → Space) → ℝ)
    (x : Fin N → Space) : ℝ :=
  ∑ i, ∑ k, fderiv ℝ ψ x (Pi.single i (EuclideanSpace.single k 1)) ^ 2 / (2 * mass i)

noncomputable def Particles.energy {N : ℕ} (S : Particles N) (ψ : (Fin N → Space) → ℝ) : ℝ :=
  ∫ x, (kinetic S.mass ψ x + S.potential x * ψ x ^ 2)

noncomputable def Particles.groundEnergy {N : ℕ} (S : Particles N) : ℝ :=
  sInf (S.energy '' {ψ | S.IsState ψ})

/-- The Pauli principle for electrons, of which the first `up` have spin up and the rest spin down. -/
def Pauli {N : ℕ} (up : ℕ) (ψ : (Fin N → Space) → ℝ) : Prop :=
  ∀ i j : Fin N, i ≠ j → (i.val < up ↔ j.val < up) → ∀ x, ψ (x ∘ Equiv.swap i j) = -ψ x

/-- The Coulomb energy of electrons at `x`, among nuclei given as (charge, position). -/
noncomputable def coulomb {N : ℕ} (nuclei : List (ℝ × Space)) (x : Fin N → Space) : ℝ :=
  ∑ i, ((∑ j ∈ Finset.Iio i, 1 / ‖x i - x j‖) - (nuclei.map fun n => n.1 / ‖x i - n.2‖).sum)

/-- The Coulomb repulsion of the nuclei, with each pair counted once. -/
noncomputable def nuclearRepulsion : List (ℝ × Space) → ℝ
  | [] => 0
  | n :: rest => (rest.map fun m => n.1 * m.1 / ‖n.2 - m.2‖).sum + nuclearRepulsion rest

/-- `N` electrons, `up` of them with spin up, among fixed nuclei. -/
noncomputable def molecule (N up : ℕ) (nuclei : List (ℝ × Space)) : Particles N where
  mass _ := 1
  potential x := coulomb nuclei x + nuclearRepulsion nuclei
  Allowed := Pauli up

/-- The same particles, with a further condition on their wave function. -/
def Particles.restrict {N : ℕ} (S : Particles N) (P : ((Fin N → Space) → ℝ) → Prop) : Particles N :=
  { S with Allowed := fun ψ => S.Allowed ψ ∧ P ψ }

/-- The same particles, with `V` added to their potential energy. -/
def Particles.perturb {N : ℕ} (S : Particles N) (V : (Fin N → Space) → ℝ) : Particles N :=
  { S with potential := fun x => S.potential x + V x }

/-- The energy levels, by the min-max principle. They are counted from 0, with multiplicity. -/
noncomputable def Particles.level {N : ℕ} (S : Particles N) (k : ℕ) : ℝ :=
  sInf {E | ∃ ψ : Fin (k + 1) → (Fin N → Space) → ℝ, ∀ c : Fin (k + 1) → ℝ, ∑ a, c a ^ 2 = 1 →
    S.IsState (∑ a, c a • ψ a) ∧ S.energy (∑ a, c a • ψ a) ≤ E}

noncomputable def mean {N : ℕ} (f ψ : (Fin N → Space) → ℝ) : ℝ :=
  ∫ x, f x * ψ x ^ 2

/-- The value of `A` in the ground state, or its least value if there are several: the lower limit of
`A ψ` as the energy of `ψ` tends to the lowest. -/
noncomputable def Particles.groundValue {N : ℕ} (S : Particles N) (A : ((Fin N → Space) → ℝ) → ℝ) : ℝ :=
  sSup {a | ∃ ε > 0, ∀ ψ, S.IsState ψ → S.energy ψ ≤ S.groundEnergy + ε → a ≤ A ψ}

noncomputable def changed : List (ℝ × Space) :=
  [(6, !₂[-0.009, -0.051, -5.689]), (6, !₂[-0.028, -0.866, -2.928]), (6, !₂[0.043, 1.398, -1.151]),
   (1, !₂[-1.641, 1.128, -6.102]), (1, !₂[1.689, 1.028, -6.109]), (1, !₂[-0.061, -1.689, -6.931]),
   (1, !₂[-1.728, -1.977, -2.553]), (1, !₂[1.603, -2.077, -2.56]), (1, !₂[1.743, 2.51, -1.47]),
   (1, !₂[-1.588, 2.61, -1.464]), (1, !₂[0.025, 0.637, 1.282]), (3, !₂[-0.036, 2.069, 5.952]),
   (7, !₂[0.007, -0.125, 3.719]), (5, !₂[0.016, -2.424, 4.888]), (1, !₂[-0.07, 3.786, 7.779]),
   (1, !₂[0.019, -4.249, 6.169])]

noncomputable def nuclei : List (ℝ × Space) :=
  [(6, !₂[-0.009, -0.051, -5.689]), (6, !₂[-0.028, -0.866, -2.928]), (6, !₂[0.043, 1.398, -1.151]),
   (1, !₂[-1.641, 1.128, -6.102]), (1, !₂[1.689, 1.028, -6.109]), (1, !₂[-0.061, -1.689, -6.931]),
   (1, !₂[-1.728, -1.977, -2.553]), (1, !₂[1.603, -2.077, -2.56]), (1, !₂[1.743, 2.51, -1.47]),
   (1, !₂[-1.588, 2.61, -1.464]), (1, !₂[0.025, 0.637, 1.282]), (4, !₂[-0.036, 2.069, 5.952]),
   (6, !₂[0.007, -0.125, 3.719]), (5, !₂[0.016, -2.424, 4.888]), (1, !₂[-0.07, 3.786, 7.779]),
   (1, !₂[0.019, -4.249, 6.169])]

noncomputable def quantity : ℝ :=
  (molecule 43 22 changed).groundEnergy
    - (molecule 43 22 nuclei).groundEnergy

def Claim (bound : ℝ) : Prop :=
  bound ≤ quantity
```

## Numerical facts

These assertions were checked in ball arithmetic. The proof assumes them, as the proposition `Facts` about exact real numbers, with their definitions in the namespace `Numerics`. A body of `...` stands for an array in the certificate.

```python
def za(i: Nat) -> Real:
    return 6 if i == 0 else 6 if i == 1 else 6 if i == 2 else 1 if i == 3 else 1 if i == 4 else 1 if i == 5 else 1 if i == 6 else 1 if i == 7 else 1 if i == 8 else 1 if i == 9 else 1 if i == 10 else 3 if i == 11 else 7 if i == 12 else 5 if i == 13 else 1 if i == 14 else 1
def zb(i: Nat) -> Real:
    return 6 if i == 0 else 6 if i == 1 else 6 if i == 2 else 1 if i == 3 else 1 if i == 4 else 1 if i == 5 else 1 if i == 6 else 1 if i == 7 else 1 if i == 8 else 1 if i == 9 else 1 if i == 10 else 4 if i == 11 else 6 if i == 12 else 5 if i == 13 else 1 if i == 14 else 1
def px(i: Nat) -> Real:
    return -0.009 if i == 0 else -0.028 if i == 1 else 0.043 if i == 2 else -1.641 if i == 3 else 1.689 if i == 4 else -0.061 if i == 5 else -1.728 if i == 6 else 1.603 if i == 7 else 1.743 if i == 8 else -1.588 if i == 9 else 0.025 if i == 10 else -0.036 if i == 11 else 0.007 if i == 12 else 0.016 if i == 13 else -0.07 if i == 14 else 0.019
def py(i: Nat) -> Real:
    return -0.051 if i == 0 else -0.866 if i == 1 else 1.398 if i == 2 else 1.128 if i == 3 else 1.028 if i == 4 else -1.689 if i == 5 else -1.977 if i == 6 else -2.077 if i == 7 else 2.51 if i == 8 else 2.61 if i == 9 else 0.637 if i == 10 else 2.069 if i == 11 else -0.125 if i == 12 else -2.424 if i == 13 else 3.786 if i == 14 else -4.249
def pz(i: Nat) -> Real:
    return -5.689 if i == 0 else -2.928 if i == 1 else -1.151 if i == 2 else -6.102 if i == 3 else -6.109 if i == 4 else -6.931 if i == 5 else -2.553 if i == 6 else -2.56 if i == 7 else -1.47 if i == 8 else -1.464 if i == 9 else 1.282 if i == 10 else 5.952 if i == 11 else 3.719 if i == 12 else 4.888 if i == 13 else 7.779 if i == 14 else 6.169
@table(16,16)
def dd(i: Nat,j: Nat) -> Real:
    return 0 if i == j else sqrt((px(i)-px(j))**2+(py(i)-py(j))**2+(pz(i)-pz(j))**2)
def hh(b: Real,r: Real) -> Real:
    return 1-r/sqrt(r**2+b)
def lo(j: Nat,a: Nat,m: Nat) -> Real:
    return max(real(m)/200,dd(j,a)-(real(m)+1)/200) if m<400 else 2
assert all(sum(max(0,za(a)-(1-0.0863)*zb(a))*hh(1.5073**2,lo(j,a,m)) for a in range(16))<=1.6483114 for j in range(16) for m in range(401))
assert 1.6483114**2/(2*0.0863)+sum(max(0,za(a)-(1-0.0863)*zb(a)) for a in range(16))*(3/1.5073)/2<=20.0859
assert all(sum(max(0,zb(a)-(1-0.115)*za(a))*hh(1.9917**2,lo(j,a,m)) for a in range(16))<=1.4979227 for j in range(16) for m in range(401))
assert 1.4979227**2/(2*0.115)+sum(max(0,zb(a)-(1-0.115)*za(a)) for a in range(16))*(3/1.9917)/2<=13.6267
nr=sum(za(i)*za(i+j+1)/dd(i,i+j+1) for i in range(16) for j in range(15-i))-sum(zb(i)*zb(i+j+1)/dd(i,i+j+1) for i in range(16) for j in range(15-i))
assert 0.841<=nr
assert nr<=0.843
```

## Proof

Comments that start with `-->` or `/->` are Lean's own output: what is new in the first goal and its hypotheses before the next tactic, apart from very long entries. In them, … is a subterm that hasn't changed since that goal or hypothesis was last shown.

```lean
noncomputable section
set_option maxHeartbeats 1500000
set_option maxRecDepth 4000
open Finset Numerics Filter Topology
abbrev X := Fin 43 → Space
def ee (i:Fin 43) (k:Fin 3) : X := Pi.single i (EuclideanSpace.single k 1)
structure G (p:X→ℝ) : Prop where
 d : ContDiff ℝ (⊤:ℕ∞) p
 s : HasCompactSupport p
 a : Pauli 22 p
 n : ∫ x,p x^2=1
variable {p:X→ℝ}
lemma cd (h:ContDiff ℝ (⊤:ℕ∞) p) (v:X) : Continuous fun x=>fderiv ℝ p x v :=
 (h.continuous_fderiv (by simp)).clm_apply continuous_const
lemma sqs (h:HasCompactSupport p) : HasCompactSupport fun x=>p x^2 := h.comp_left (g:=fun x:ℝ=>x^2) (by simp)
lemma G.i (h:G p) {f:X→ℝ} (c:Continuous f) : Integrable fun x=>f x*p x^2 :=
 (c.mul (h.d.continuous.pow 2)).integrable_of_hasCompactSupport (sqs h.s).mul_left
def T (p:X→ℝ) (i:Fin 43) (x:X) := ∑ k,fderiv ℝ p x (ee i k)^2/2
lemma G.t (h:G p) (i) : Integrable (T p i) := integrable_finset_sum _ fun k _=>
 (((cd h.d _).pow 2).integrable_of_hasCompactSupport (sqs (h.s.fderiv_apply ℝ _))).div_const _
lemma ibp (d:ContDiff ℝ (⊤:ℕ∞) p) (s:HasCompactSupport p) (v:X) : Integrable (fun x=>fderiv ℝ p x v) ∧ ∫ x,fderiv ℝ p x v=0 := by
 have I : Integrable (fun x=>fderiv ℝ p x v) := (cd d v).integrable_of_hasCompactSupport (s.fderiv_apply ℝ _)
 have D := d.differentiable (by simp)
 --> D : Differentiable ℝ p
 have := integral_mul_fderiv_eq_neg_fderiv_mul_of_integrable (μ:=volume) (f:=fun _:X=>(1:ℝ)) (g:=p) (v:=v) (by simp) (by simpa using I) (by simpa using d.continuous.integrable_of_hasCompactSupport s) (by intros;fun_prop) (by intros;/-> a✝ : x✝ ∈ tsupport fun x => 1  ⊢ DifferentiableAt ℝ p x✝ -/ fun_prop)
 --> this : ∫ (x : X), 1 * (fderiv ℝ p x) v = -∫ (x : X), (fderiv ℝ (fun x => 1) x) v * p x
 exact ⟨I,by simpa using this⟩
def w (b:ℝ) (y:Space) := (√(‖y‖^2+b))⁻¹
lemma wd {b:ℝ} (h:0<b) (y:Space) (k) : HasDerivAt (fun s:ℝ=>w b (y+s•EuclideanSpace.single k 1)*(y k+s)) (w b y-y k^2*w b y^3) 0 := by
 have I := hasDerivAt_id' (0:ℝ)
 --> I : HasDerivAt (fun x => x) 1 0
 have A := (((((I.smul_const (EuclideanSpace.single k (1:ℝ))).const_add y).norm_sq.add_const b).sqrt (by positivity)).fun_inv (by positivity)).fun_mul (I.const_add (y k))
 --> A : HasDerivAt (fun i => (√(‖y + i • EuclideanSpace.single k 1‖ ^ 2 + b))⁻¹ * (y.ofLp k + i)) (-(2 * inner ℝ (y + 0 • EuclideanSpace.single k 1) (1 • EuclideanSpace.single k 1) / (2 * √(‖y + 0 • EuclideanSpace.single k 1‖ ^ 2 + b))) / √(‖y + 0 • EuclideanSpace.single k 1‖ ^ 2 + b) ^ 2 * (y.ofLp k + 0) + (√(‖y + 0 • EuclideanSpace.single k 1‖ ^ 2 + b))⁻¹ * 1) 0
 refine A.congr_deriv ?_
 --> ⊢ -(2 * inner ℝ (y + 0 • EuclideanSpace.single k 1) (1 • EuclideanSpace.single k 1) / (2 * √(‖y + 0 • EuclideanSpace.single k 1‖ ^ 2 + b))) / √(‖y + 0 • EuclideanSpace.single k 1‖ ^ 2 + b) ^ 2 * (y.ofLp k + 0) + (√(‖y + 0 • EuclideanSpace.single k 1‖ ^ 2 + b))⁻¹ * 1 = w b y - y.ofLp k ^ 2 * w b y ^ 3
 simp [w,EuclideanSpace.inner_single_right]
 --> ⊢ -(2 * y.ofLp k / (2 * √(‖y‖ ^ 2 + b))) / √(‖y‖ ^ 2 + b) ^ 2 * y.ofLp k + (√(‖y‖ ^ 2 + b))⁻¹ = (√(‖y‖ ^ 2 + b))⁻¹ - y.ofLp k ^ 2 * (√(‖y‖ ^ 2 + b) ^ 3)⁻¹
 ring
lemma wb {b:ℝ} (h:0<b) (y:Space) : 2*w b y≤∑ k,(w b y-y k^2*w b y^3) ∧ ∑ k,(w b y-y k^2*w b y^3)≤3*w b y := by
 have a : 0<w b y := by unfold w;/-> ⊢ 0 < (√(‖y‖ ^ 2 + b))⁻¹ -/ positivity
 have c : (‖y‖^2+b)*w b y^2=1 := by rw [w,inv_pow,Real.sq_sqrt (by positivity)];/-> ⊢ (‖y‖ ^ 2 + b) * (‖y‖ ^ 2 + b)⁻¹ = 1 -/ field_simp
 have e : ∑ k,y k^2=‖y‖^2 := by simp [EuclideanSpace.norm_sq_eq]
 rw [sum_sub_distrib,←sum_mul,e,Fin.sum_univ_three]
 --> ⊢ 2 * w b y ≤ w b y + w b y + w b y - ‖y‖ ^ 2 * w b y ^ 3 ∧ w b y + w b y + w b y - ‖y‖ ^ 2 * w b y ^ 3 ≤ 3 * w b y
 have f := pow_pos a 3
 --> f : 0 < w b y ^ 3
 constructor <;> nlinarith [congrArg (·*w b y) c,mul_pos h f,mul_nonneg (sq_nonneg ‖y‖) f.le]
lemma wr {b:ℝ} (h:0<b) (y:Space) : ‖y‖*w b y≤1 := div_le_one_of_le₀ (Real.le_sqrt_of_sq_le (by linarith)) (by positivity)
lemma fat (f:ℝ→X→ℝ) (g:X→ℝ) (b C:ℝ) (hb:0<b) (l:∀ x,Tendsto (f · x) (𝓝 0) (𝓝 (g x)))
 (h:∀ e,0<e→e<b→Integrable (f e) ∧ (∀ x,0≤f e x) ∧ ∫ x,f e x≤C) : Integrable g ∧ ∫ x,g x≤C := by
 obtain ⟨u,-,a,c⟩ := exists_seq_strictAnti_tendsto' hb
 --> u : ℕ → ℝ;  a : ∀ (n : ℕ), u n ∈ Set.Ioo 0 b;  c : Tendsto u atTop (𝓝 0)
 choose I P B using fun n=>h _ (a n).1 (a n).2
 --> I : ∀ (n : ℕ), Integrable (f (u n)) volume;  P : ∀ (n : ℕ) (x : X), 0 ≤ f (u n) x
 --> B : ∀ (n : ℕ), ∫ (x : X), f (u n) x ≤ C
 have L := fun x=>(l x).comp c
 --> L : ∀ (x : X), Tendsto ((fun x_1 => f x_1 x) ∘ u) atTop (𝓝 (g x))
 have m := aestronglyMeasurable_of_tendsto_ae atTop (fun n=>(I n).1) (ae_of_all _ L)
 --> m : AEStronglyMeasurable g volume
 have z : 0≤ᵐ[volume] g := ae_of_all _ fun x=>ge_of_tendsto' (L x) (P · x)
 have k : ∫⁻ x,ENNReal.ofReal (g x)≤ENNReal.ofReal C := by
  rw [lintegral_congr fun x=>(ENNReal.tendsto_ofReal (L x)).liminf_eq.symm]
  --> ⊢ ∫⁻ (a : X), liminf (fun a_1 => ENNReal.ofReal (((fun x => f x a) ∘ u) a_1)) atTop ≤ ENNReal.ofReal C
  refine (lintegral_liminf_le' fun n=>(I n).aemeasurable.ennreal_ofReal).trans (liminf_le_of_frequently_le' (.of_forall fun n=>?_))
  --> n : ℕ  ⊢ ∫⁻ (a : X), ENNReal.ofReal (f (u n) a) ∂volume ≤ ENNReal.ofReal C
  rw [←ofReal_integral_eq_lintegral_ofReal (I n) (ae_of_all _ (P n))]
  --> ⊢ ENNReal.ofReal (∫ (x : X), f (u n) x ∂volume) ≤ ENNReal.ofReal C
  exact ENNReal.ofReal_le_ofReal (B n)
 refine ⟨⟨m,(hasFiniteIntegral_iff_ofReal z).2 (k.trans_lt (by simp))⟩,?_⟩
 --> ⊢ ∫ (x : X), g x ≤ C
 rw [integral_eq_lintegral_of_nonneg_ae z m]
 --> ⊢ (∫⁻ (a : X), ENNReal.ofReal (g a)).toReal ≤ C
 exact ENNReal.toReal_le_of_le_ofReal ((integral_nonneg (P 0)).trans (B 0)) k
lemma master (h:G p) (i) (S:Finset ℕ) (q:ℕ→ℝ) (y:ℕ→X→Space) (t b M:ℝ) (ht:0<t) (hb:0<b) (hq:∀ a,0≤q a)
 (dy:∀ a,ContDiff ℝ (⊤:ℕ∞) (y a)) (sh:∀ a x k (s:ℝ),y a (x+s•ee i k)=y a x+s•EuclideanSpace.single k 1)
 (hm:∀ x,∑ a∈S,q a*hh (b^2) ‖y a x‖≤M) :
 Integrable (fun x=>(∑ a∈S,q a/‖y a x‖)*p x^2) ∧ ∫ x,(∑ a∈S,q a/‖y a x‖)*p x^2≤t*(∫ x,T p i x)+(M^2/(2*t)+(∑ a∈S,q a)*(3/b)/2) := by
 have b2 := pow_pos hb 2
 --> b2 : 0 < b ^ 2
 apply fat (fun e x=>(∑ a∈S,q a*(‖y a x‖/(‖y a x‖^2+e)))*p x^2) _ _ _ b2
 --> ⊢ ∀ (x : X), Tendsto (fun x_1 => (∑ a ∈ S, q a * (‖y a x‖ / (‖y a x‖ ^ 2 + x_1))) * p x ^ 2) (𝓝 0) (𝓝 ((∑ a ∈ S, q a / ‖y a x‖) * p x ^ 2))
 · intro x
   --> x : X
   refine (tendsto_finset_sum _ fun a _=>?_).mul_const _
   --> a : ℕ;  x✝ : a ∈ S
   --> ⊢ Tendsto (fun x_1 => q a * (‖y a x‖ / (‖y a x‖ ^ 2 + x_1))) (𝓝 0) (𝓝 (q a / ‖y a x‖))
   generalize ‖y a x‖=r
   --> r : ℝ  ⊢ Tendsto (fun x => q a * (r / (r ^ 2 + x))) (𝓝 0) (𝓝 (q a / r))
   by_cases z:r=0
   --> z : r = 0
   · simp [z]
   --> z : ¬r = 0
   have : ContinuousAt (fun e=>q a*(r/(r^2+e))) 0 := by fun_prop (disch:=positivity)
   convert this.tendsto using 2
   --> ⊢ q a / r = q a * (r / (r ^ 2 + 0))
   rw [add_zero];/-> ⊢ q a / r = q a * (r / r ^ 2) -/ field_simp
 --> ⊢ ∀ (e : ℝ), 0 < e → e < b ^ 2 → Integrable (fun x => (∑ a ∈ S, q a * (‖y a x‖ / (‖y a x‖ ^ 2 + e))) * p x ^ 2) volume ∧ (∀ (x : X), 0 ≤ (∑ a ∈ S, q a * (‖y a x‖ / (‖y a x‖ ^ 2 + e))) * p x ^ 2) ∧ ∫ (x : X), (∑ a ∈ S, q a * (‖y a x‖ / (‖y a x‖ ^ 2 + e))) * p x ^ 2 ≤ …
 intro e he eb
 --> e : ℝ;  he : 0 < e;  eb : e < b ^ 2
 have I := h.i (f:=fun x=>∑ a∈S,q a*(‖y a x‖/(‖y a x‖^2+e))) (continuous_finset_sum _ fun a _=>by have := (dy a).continuous;/-> a : ℕ;  x✝ : a ∈ S;  this : Continuous (y a)  ⊢ Continuous fun x => q a * (‖y a x‖ / (‖y a x‖ ^ 2 + e)) -/ fun_prop (disch:=intros;/-> x✝ : X  ⊢ ‖y a x✝‖ ^ 2 + e ≠ 0 -/ positivity))
 --> I : Integrable (fun x => (∑ a ∈ S, q a * (‖y a x‖ / (‖y a x‖ ^ 2 + e))) * p x ^ 2) volume
 refine ⟨I,fun x=>mul_nonneg (sum_nonneg fun a _=>mul_nonneg (hq a) (by positivity)) (sq_nonneg _),?_⟩
 --> ⊢ ∫ (x : X), (∑ a ∈ S, q a * (‖y a x‖ / (‖y a x‖ ^ 2 + e))) * p x ^ 2 ≤ (t * ∫ (x : X), T p i x) + (M ^ 2 / (2 * t) + (∑ a ∈ S, q a) * (3 / b) / 2)
 let F := fun k x=>∑ a∈S,q a*(w e (y a x)*y a x k-w (b^2) (y a x)*y a x k)
 have W (c:ℝ) (hc:0<c) (a k) : ContDiff ℝ (⊤:ℕ∞) fun x=>w c (y a x)*y a x k :=
  (((((dy a).norm_sq ℝ).add contDiff_const).sqrt (by intro x;positivity)).inv (by intro x;positivity)).mul (contDiff_euclidean.1 (dy a) k)
 have D k : ContDiff ℝ (⊤:ℕ∞) fun x=>F k x*p x^2 := (ContDiff.sum fun a _=>contDiff_const.mul ((W _ he a k).sub (W _ b2 a k))).mul (h.d.pow 2)
 choose J Z using fun k=>ibp (D k) (sqs h.s).mul_left (ee i k)
 --> J : ∀ (k : Fin 3), Integrable (fun x => (fderiv ℝ (fun x => F k x * p x ^ 2) x) (ee i k)) volume
 --> Z : ∀ (k : Fin 3), ∫ (x : X), (fderiv ℝ (fun x => F k x * p x ^ 2) x) (ee i k) = 0
 set K := M^2/(2*t)+(∑ a∈S,q a)*(3/b)/2
 --> ⊢ ∫ (x : X), (∑ a ∈ S, q a * (‖y a x‖ / (‖y a x‖ ^ 2 + e))) * p x ^ 2 ≤ (t * ∫ (x : X), T p i x) + K
 have A := (h.t i).const_mul t
 --> A : Integrable (fun x => t * T p i x) volume
 have B := h.i (continuous_const (y:=K))
 --> B : Integrable (fun x => K * p x ^ 2) volume
 have C := (integrable_finset_sum univ fun k _=>J k).div_const 2
 --> C : Integrable (fun x => (∑ i_1, (fderiv ℝ (fun x => F i_1 x * p x ^ 2) x) (ee i i_1)) / 2) volume
 refine (integral_mono I ((A.add B).add C) fun x=>?_).trans ?_
 swap
 --> ⊢ ∫ (x : X), (((fun x => t * T p i x) + fun x => K * p x ^ 2) + fun x => (∑ i_1, (fderiv ℝ (fun x => F i_1 x * p x ^ 2) x) (ee i i_1)) / 2) x ≤ (t * ∫ (x : X), T p i x) + K
 · rw [integral_add' (A.add B) C,integral_add' A B,integral_div,integral_finset_sum _ fun k _=>J k]
   --> ⊢ ((∫ (a : X), t * T p i a) + ∫ (a : X), K * p a ^ 2) + (∑ i_1, ∫ (a : X), (fderiv ℝ (fun x => F i_1 x * p x ^ 2) a) (ee i i_1)) / 2 ≤ (t * ∫ (x : X), T p i x) + K
   simp [Z,integral_const_mul,h.n]
 --> x : X
 --> ⊢ … ≤ (((fun x => t * T p i x) + fun x => K * p x ^ 2) + fun x => (∑ i_1, (fderiv ℝ (fun x => F i_1 x * p x ^ 2) x) (ee i i_1)) / 2) x
 let d := fun k=>∑ a∈S,q a*((w e (y a x)-y a x k^2*w e (y a x)^3)-(w (b^2) (y a x)-y a x k^2*w (b^2) (y a x)^3))
 have E k : fderiv ℝ (fun x=>F k x*p x^2) x (ee i k)=d k*p x^2+F k x*(2*p x*fderiv ℝ p x (ee i k)) := by
  have a : HasDerivAt (fun s:ℝ=>F k (x+s•ee i k)) (d k) 0 := by
   simpa [F,d,sh] using HasDerivAt.fun_sum (u:=S) fun a _=>((wd he (y a x) k).fun_sub (wd b2 (y a x) k)).const_mul (q a)
  simpa using HasDerivAt.unique (((D k).differentiable (by simp) x).hasFDerivAt.hasLineDerivAt (ee i k)) (a.fun_mul (HasDerivAt.fun_pow ((h.d.differentiable (by simp) x).hasFDerivAt.hasLineDerivAt (ee i k)) 2))
 have U : 2*(∑ a∈S,q a*(‖y a x‖/(‖y a x‖^2+e)))-(∑ a∈S,q a)*(3/b)≤∑ k,d k := by
  unfold d
  --> ⊢ … ≤ ∑ k, ∑ a ∈ S, q a * (w e (y a x) - (y a x).ofLp k ^ 2 * w e (y a x) ^ 3 - (w (b ^ 2) (y a x) - (y a x).ofLp k ^ 2 * w (b ^ 2) (y a x) ^ 3))
  rw [sum_comm,mul_sum,sum_mul,←sum_sub_distrib]
  --> ⊢ ∑ x_1 ∈ S, (2 * (q x_1 * (‖y x_1 x‖ / (‖y x_1 x‖ ^ 2 + e))) - q x_1 * (3 / b)) ≤ ∑ y_1 ∈ S, ∑ x_1, q y_1 * (w e (y y_1 x) - (y y_1 x).ofLp x_1 ^ 2 * w e (y y_1 x) ^ 3 - (w (b ^ 2) (y y_1 x) - (y y_1 x).ofLp x_1 ^ 2 * w (b ^ 2) (y y_1 x) ^ 3))
  refine sum_le_sum fun a _=>?_
  --> a : ℕ;  x✝ : a ∈ S
  --> ⊢ 2 * (q a * (‖y a x‖ / (‖y a x‖ ^ 2 + e))) - q a * (3 / b) ≤ ∑ x_1, q a * (w e (y a x) - (y a x).ofLp x_1 ^ 2 * w e (y a x) ^ 3 - (w (b ^ 2) (y a x) - (y a x).ofLp x_1 ^ 2 * w (b ^ 2) (y a x) ^ 3))
  rw [←mul_sum,sum_sub_distrib,mul_left_comm,←mul_sub]
  --> ⊢ q a * (2 * (‖y a x‖ / (‖y a x‖ ^ 2 + e)) - 3 / b) ≤ q a * (∑ x_1, (w e (y a x) - …) - ∑ x_1, …)
  refine mul_le_mul_of_nonneg_left ?_ (hq a)
  --> ⊢ 2 * (‖y a x‖ / (‖y a x‖ ^ 2 + e)) - 3 / b ≤ … - …
  generalize y a x=v
  --> v : Space
  --> ⊢ 2 * (‖v‖ / (‖v‖ ^ 2 + e)) - 3 / b ≤ ∑ x, (w e v - v.ofLp x ^ 2 * w e v ^ 3) - ∑ x, (w (b ^ 2) v - v.ofLp x ^ 2 * w (b ^ 2) v ^ 3)
  have a : w (b^2) v≤b⁻¹ := inv_anti₀ hb (Real.le_sqrt_of_sq_le (by simp))
  have c : ‖v‖/(‖v‖^2+e)=‖v‖*w e v^2 := by rw [w,inv_pow,Real.sq_sqrt (by positivity)];/-> ⊢ ‖v‖ / (‖v‖ ^ 2 + e) = ‖v‖ * (‖v‖ ^ 2 + e)⁻¹ -/ rfl
  rw [c,div_eq_mul_inv]
  --> ⊢ 2 * (‖v‖ * w e v ^ 2) - 3 * b⁻¹ ≤ …
  linarith [(wb he v).1,(wb b2 v).2,mul_le_mul_of_nonneg_right (wr he v) (show 0≤w e v by unfold w;/-> ⊢ 0 ≤ (√(‖v‖ ^ 2 + e))⁻¹ -/ positivity)]
 have V : ‖∑ a∈S,q a•(w e (y a x)-w (b^2) (y a x))•y a x‖≤M := by
  refine (norm_sum_le_of_le _ fun a _=>?_).trans (hm x)
  --> a : ℕ;  x✝ : a ∈ S  ⊢ ‖q a • (w e (y a x) - w (b ^ 2) (y a x)) • y a x‖ ≤ q a * hh (b ^ 2) ‖y a x‖
  generalize y a x=v
  --> v : Space  ⊢ ‖q a • (w e v - w (b ^ 2) v) • v‖ ≤ q a * hh (b ^ 2) ‖v‖
  rw [norm_smul_of_nonneg (hq a),norm_smul_of_nonneg (sub_nonneg.2 (by unfold w;/-> ⊢ (√(‖v‖ ^ 2 + b ^ 2))⁻¹ ≤ (√(‖v‖ ^ 2 + e))⁻¹ -/ gcongr))]
  --> ⊢ q a * ((w e v - w (b ^ 2) v) * ‖v‖) ≤ q a * hh (b ^ 2) ‖v‖
  refine mul_le_mul_of_nonneg_left ?_ (hq a)
  --> ⊢ (w e v - w (b ^ 2) v) * ‖v‖ ≤ hh (b ^ 2) ‖v‖
  have : hh (b^2) ‖v‖=1-‖v‖*w (b^2) v := by simp [hh,w,div_eq_mul_inv]
  linarith [wr he v]
 have V2 : ∑ k,F k x^2≤M^2 := by
  simpa [EuclideanSpace.norm_sq_eq,F,sub_mul] using pow_le_pow_left₀ (norm_nonneg _) V 2
 have Q (a c:ℝ) : 0≤t*a^2/2+a*c+c^2/(2*t) := by field_simp;/-> ⊢ 0 * t * 2 ≤ t * a * (t * a + 2 * c) + c ^ 2 -/ nlinarith [sq_nonneg (t*a+c)]
 have R k := Q (fderiv ℝ p x (ee i k)) (F k x*p x)
 --> R : ∀ (k : Fin 3), 0 ≤ t * (fderiv ℝ p x) (ee i k) ^ 2 / 2 + (fderiv ℝ p x) (ee i k) * (F k x * p x) + (F k x * p x) ^ 2 / (2 * t)
 simp only [Pi.add_apply,E,T,K,Fin.sum_univ_three] at U V2 ⊢
 --> U : 2 * ∑ a ∈ S, q a * (‖y a x‖ / (‖y a x‖ ^ 2 + e)) - (∑ a ∈ S, q a) * (3 / b) ≤ d 0 + d 1 + d 2
 --> V2 : F 0 x ^ 2 + F 1 x ^ 2 + F 2 x ^ 2 ≤ M ^ 2
 --> ⊢ … ≤ t * ((fderiv ℝ p x) (ee i 0) ^ 2 / 2 + (fderiv ℝ p x) (ee i 1) ^ 2 / 2 + (fderiv ℝ p x) (ee i 2) ^ 2 / 2) + (M ^ 2 / (2 * t) + (∑ a ∈ S, q a) * (3 / b) / 2) * p x ^ 2 + (d 0 * p x ^ 2 + F 0 x * (2 * p x * (fderiv ℝ p x) (ee i 0)) + (d 1 * p x ^ 2 + F 1 x * (2 * p x * (fderiv ℝ p x) (ee i 1))) + (d 2 * p x ^ 2 + F 2 x * (2 * p x * (fderiv ℝ p x) (ee i 2)))) / 2
 linear_combination R 0+R 1+R 2+(p x^2/2)*U+(p x^2/(2*t))*V2
lemma one (h:G p) (i) (y:X→Space) (d:ContDiff ℝ (⊤:ℕ∞) y) (s:∀ x k (s:ℝ),y (x+s•ee i k)=y x+s•EuclideanSpace.single k 1) (q:ℝ) : Integrable fun x=>q/‖y x‖*p x^2 := by
 simpa [div_eq_mul_inv,mul_assoc] using (master h i {0} (fun _=>1) (fun _=>y) 1 1 1 one_pos one_pos (by simp) (fun _=>d) (fun _=>s) (by intro x;simp [hh];positivity)).1.const_mul q
def P (a:ℕ) : Space := !₂[px a,py a,pz a]
def nu (z:ℕ→ℝ) := (List.range 16).map fun a=>(z a,P a)
lemma dp (a b) : dd a b=‖P a-P b‖ := by
 by_cases h:a=b <;> simp [dd,h,P,EuclideanSpace.norm_eq,Fin.sum_univ_three]
lemma nrep (z) : nuclearRepulsion (nu z)=∑ i∈range 16,∑ j∈range (15-i),z i*z (i+j+1)/dd i (i+j+1) := by
 simp [nu,List.range_succ,nuclearRepulsion,sum_range_succ,dp,add_assoc]
def A (z:ℕ→ℝ) (p:X→ℝ) (i) (x:X) := (∑ a∈range 16,z a/‖x i-P a‖)*p x^2
def R (p:X→ℝ) (i) (x:X) := (∑ j∈Iio i,1/‖x i-x j‖)*p x^2
lemma G.ai (h:G p) (z i) : Integrable (A z p i) := by
 unfold A;simp only [sum_mul]
 --> ⊢ Integrable (fun x => ∑ i_1 ∈ range 16, z i_1 / ‖x i - P i_1‖ * p x ^ 2) volume
 exact integrable_finset_sum _ fun a _=>one h i _ (by fun_prop) (by intros;simp [ee];abel) _
lemma G.ri (h:G p) (i) : Integrable (R p i) := by
 unfold R;simp only [sum_mul]
 --> ⊢ Integrable (fun x => ∑ i_1 < i, 1 / ‖x i - x i_1‖ * p x ^ 2) volume
 exact integrable_finset_sum _ fun a m=>one h i _ (by fun_prop) (by intros;simp [ee,(mem_Iio.1 m).ne];abel) _
def en (z p) := ∑ i,((∫ x,T p i x)+(∫ x,R p i x)-∫ x,A z p i x)
lemma G.e (h:G p) (z) : (molecule 43 22 (nu z)).energy p=en z p+nuclearRepulsion (nu z) := by
 have I i := ((h.t i).add (h.ri i)).sub (h.ai z i)
 --> I : ∀ (i : Fin 43), Integrable (T p i + R p i - A z p i) volume
 have L (f:ℕ→ℝ) : ((List.range 16).map f).sum=∑ a∈range 16,f a := rfl
 trans ∫ x,(∑ i,(T p i+R p i-A z p i) x)+nuclearRepulsion (nu z)*p x^2
 --> ⊢ (molecule 43 22 (nu z)).energy p = ∫ (x : X), ∑ i, (T p i + R p i - A z p i) x + nuclearRepulsion (nu z) * p x ^ 2
 · refine integral_congr_ae (ae_of_all _ fun x=>?_)
   --> x : Fin 43 → Space
   --> ⊢ (fun x => kinetic (molecule 43 22 (nu z)).mass p x + (molecule 43 22 (nu z)).potential x * p x ^ 2) x = (fun x => …) x
   simp only [molecule,kinetic,coulomb,Pi.add_apply,Pi.sub_apply,T,R,A,ee,nu,List.map_map,L,Function.comp_def,sum_sub_distrib,sum_add_distrib,←sum_mul,mul_one]
   ring
 --> ⊢ ∫ (x : X), ∑ i, (T p i + R p i - A z p i) x + nuclearRepulsion (nu z) * p x ^ 2 = en z p + nuclearRepulsion (nu z)
 rw [integral_add (integrable_finset_sum _ fun i _=>I i) (h.i continuous_const),integral_finset_sum _ fun i _=>I i,integral_const_mul,h.n,mul_one]
 --> ⊢ (∑ i, ∫ (a : X), (T p i + R p i - A z p i) a) + nuclearRepulsion (nu z) = en z p + nuclearRepulsion (nu z)
 simp only [en,fun i=>integral_sub' ((h.t i).add (h.ri i)) (h.ai z i),fun i=>integral_add' (h.t i) (h.ri i)]
lemma ex : ∃ p,G p := by
 let v:X := fun i=>EuclideanSpace.single 0 (i.val:ℝ)
 let b:ContDiffBump (0:Space) := ⟨50,51,by norm_num,by norm_num⟩
 obtain ⟨f,hf⟩ : ∃ f:X→ℝ,f=fun x=>(Matrix.vandermonde fun i=>x i 0).det*∏ i,b (x i) := ⟨_,rfl⟩
 have d : ContDiff ℝ (⊤:ℕ∞) f := by
  simp only [hf,Matrix.det_vandermonde]
  --> ⊢ ContDiff ℝ ↑⊤ fun x => (∏ i, ∏ j > i, ((x j).ofLp 0 - (x i).ofLp 0)) * ∏ i, ↑b (x i)
  exact (contDiff_prod fun i _=>contDiff_prod fun j _=>by fun_prop).mul (contDiff_prod fun i _=>b.contDiff.comp (by fun_prop))
 have s : HasCompactSupport f := by
  refine .intro (isCompact_univ_pi fun _=>b.hasCompactSupport) fun x h=>?_
  --> x : X;  h : x ∉ Set.univ.pi fun x => tsupport ↑b  ⊢ f x = 0
  obtain ⟨i,h⟩ := not_forall.1 (mt Set.mem_univ_pi.2 h)
  --> i : Fin 43;  h : x i ∉ tsupport ↑b
  rw [hf]
  --> ⊢ (fun x => (Matrix.vandermonde fun i => (x i).ofLp 0).det * ∏ i, ↑b (x i)) x = 0
  exact mul_eq_zero_of_right _ (prod_eq_zero (mem_univ i) (image_eq_zero_of_notMem_tsupport h))
 have n : f v≠0 := by
  rw [hf]
  --> ⊢ (fun x => (Matrix.vandermonde fun i => (x i).ofLp 0).det * ∏ i, ↑b (x i)) v ≠ 0
  refine mul_ne_zero (Matrix.det_vandermonde_ne_zero_iff.2 fun i j h=>by simpa [v,Fin.ext_iff] using h) (prod_ne_zero_iff.2 fun i _=>?_)
  --> i : Fin 43;  x✝ : i ∈ univ  ⊢ ↑b (v i) ≠ 0
  rw [b.one_of_mem_closedBall (by simp [v,b] <;> omega)];/-> ⊢ 1 ≠ 0 -/ simp
 have z : 0<∫ x,f x^2 := (d.continuous.pow 2).integral_pos_of_hasCompactSupport_nonneg_nonzero (sqs s) (fun x=>sq_nonneg _) (pow_ne_zero 2 n)
 refine ⟨fun x=>(√(∫ x,f x^2))⁻¹*f x,contDiff_const.mul d,s.mul_left,fun i j h _ x=>?_,?_⟩
 --> i j : Fin 43;  h : i ≠ j;  x✝ : ↑i < 22 ↔ ↑j < 22;  x : Fin 43 → Space
 --> ⊢ (√(∫ (x : X), f x ^ 2))⁻¹ * f (x ∘ ⇑(Equiv.swap i j)) = -((√(∫ (x : X), f x ^ 2))⁻¹ * f x)
 · have : f (x∘Equiv.swap i j)= -f x := by
    simp only [hf,Function.comp_apply]
    --> ⊢ (Matrix.vandermonde fun i_1 => (x ((Equiv.swap i j) i_1)).ofLp 0).det * ∏ x_1, ↑b (x ((Equiv.swap i j) x_1)) = -((Matrix.vandermonde fun i => (x i).ofLp 0).det * ∏ i, ↑b (x i))
    rw [Equiv.prod_comp (Equiv.swap i j) (fun i=>b (x i)),show Matrix.vandermonde (fun k=>x (Equiv.swap i j k) 0)=(Matrix.vandermonde fun k=>x k 0).submatrix (Equiv.swap i j) id from rfl,Matrix.det_permute,Equiv.Perm.sign_swap h]
    --> ⊢ ↑↑(-1) * (Matrix.vandermonde fun k => (x k).ofLp 0).det * ∏ i, ↑b (x i) = …
    simp
   simp [this]
 --> ⊢ ∫ (x : X), ((√(∫ (x : X), f x ^ 2))⁻¹ * f x) ^ 2 = 1
 simp [mul_pow,integral_const_mul,Real.sq_sqrt z.le,z.ne']
lemma dil (h:G p) (s:ℝ) (hs:0<s) : ∃ f,G f ∧ ∀ i,(∫ x,T f i x)=s^2*(∫ x,T p i x) ∧ (∫ x,R f i x)=s*∫ x,R p i x := by
 obtain ⟨c,C⟩ : ∃ c:ℝ,∀ g:X→ℝ,∫ x,c^2*g (s•x)=∫ x,g x := by
  refine ⟨√(s^Module.finrank ℝ X),fun g=>?_⟩
  --> g : X → ℝ  ⊢ ∫ (x : X), √(s ^ Module.finrank ℝ X) ^ 2 * g (s • x) = ∫ (x : X), g x
  rw [integral_const_mul,Measure.integral_comp_smul_of_nonneg volume g s (hR:=hs.le),Real.sq_sqrt (by positivity),smul_eq_mul,mul_inv_cancel_left₀ (by positivity)]
 have d : ContDiff ℝ (⊤:ℕ∞) fun x=>p (s•x) := h.d.comp (by fun_prop)
 refine ⟨fun x=>c*p (s•x),⟨contDiff_const.mul d,(h.s.comp_smul hs.ne').mul_left,fun i j a b x=>?_,?_⟩,fun i=>⟨?_,?_⟩⟩
 --> i j : Fin 43;  a : i ≠ j;  b : ↑i < 22 ↔ ↑j < 22;  x : Fin 43 → Space
 --> ⊢ c * p (s • x ∘ ⇑(Equiv.swap i j)) = -(c * p (s • x))
 · exact (congrArg (c*·) (h.a i j a b (s•x))).trans (mul_neg _ _)
 --> ⊢ ∫ (x : X), (c * p (s • x)) ^ 2 = 1
 · simpa only [mul_pow] using (C _).trans h.n
 --> i : Fin 43  ⊢ ∫ (x : X), T (fun x => c * p (s • x)) i x = s ^ 2 * ∫ (x : X), T p i x
 · rw [←C (T p i),←integral_const_mul]
   --> ⊢ ∫ (x : X), T (fun x => c * p (s • x)) i x = ∫ (a : X), s ^ 2 * (c ^ 2 * T p i (s • a))
   refine integral_congr_ae (ae_of_all _ fun x=>?_)
   --> x : X  ⊢ T (fun x => c * p (s • x)) i x = (fun a => s ^ 2 * (c ^ 2 * T p i (s • a))) x
   simp [T,fderiv_const_mul (d.differentiable (by simp) x),fderiv_comp_smul,Fin.sum_univ_three]
   --> ⊢ (c * (s * (fderiv ℝ p (s • x)) (ee i 0))) ^ 2 / 2 + (c * (s * (fderiv ℝ p (s • x)) (ee i 1))) ^ 2 / 2 + (c * (s * (fderiv ℝ p (s • x)) (ee i 2))) ^ 2 / 2 = s ^ 2 * (c ^ 2 * ((fderiv ℝ p (s • x)) (ee i 0) ^ 2 / 2 + (fderiv ℝ p (s • x)) (ee i 1) ^ 2 / 2 + (fderiv ℝ p (s • x)) (ee i 2) ^ 2 / 2))
   ring
 --> i : Fin 43  ⊢ ∫ (x : X), R (fun x => c * p (s • x)) i x = s * ∫ (x : X), R p i x
 rw [←C (R p i),←integral_const_mul]
 --> ⊢ ∫ (x : X), R (fun x => c * p (s • x)) i x = ∫ (a : X), s * (c ^ 2 * R p i (s • a))
 refine integral_congr_ae (ae_of_all _ fun x=>?_)
 --> x : X  ⊢ R (fun x => c * p (s • x)) i x = (fun a => s * (c ^ 2 * R p i (s • a))) x
 simp only [R,Pi.smul_apply,←smul_sub,norm_smul_of_nonneg hs.le,sum_mul,mul_sum]
 --> ⊢ ∑ i_1 < i, 1 / ‖x i - x i_1‖ * (c * p (s • x)) ^ 2 = ∑ i_1 < i, s * (c ^ 2 * (1 / (s * ‖x i - x i_1‖) * p (s • x) ^ 2))
 refine sum_congr rfl fun j _=>?_
 --> j : Fin 43;  x✝ : j ∈ Iio i
 --> ⊢ 1 / ‖x i - x j‖ * (c * p (s • x)) ^ 2 = s * (c ^ 2 * (1 / (s * ‖x i - x j‖) * p (s • x) ^ 2))
 field_simp
lemma step (h:G p) (z v:ℕ→ℝ) (t b M:ℝ) (ht:0<t) (hb:0<b)
 (m:∀ y,∑ a∈range 16,max 0 (z a-(1-t)*v a)*hh (b^2) ‖y-P a‖≤M) :
 (1-t)*en v p-43*(M^2/(2*t)+(∑ a∈range 16,max 0 (z a-(1-t)*v a))*(3/b)/2)≤en z p := by
 have c (k:ℝ) : 43*k=∑ _:Fin 43,k := by simp
 --> c : ∀ (k : ℝ), 43 * k = ∑ x, k
 rw [c,en,en,mul_sum,←sum_sub_distrib]
 --> ⊢ ∑ x, ((1 - t) * (((∫ (x_1 : X), T p x x_1) + ∫ (x_1 : X), R p x x_1) - ∫ (x_1 : X), A v p x x_1) - …) ≤ ∑ i, (((∫ (x : X), T p i x) + ∫ (x : X), R p i x) - ∫ (x : X), A z p i x)
 refine sum_le_sum fun i _=>?_
 --> i : Fin 43;  x✝ : i ∈ univ
 --> ⊢ (1 - t) * (… - ∫ (x : X), A v p i x) - (M ^ 2 / (2 * t) + (∑ a ∈ range 16, max 0 (z a - (1 - t) * v a)) * (3 / b) / 2) ≤ ((∫ (x : X), T p i x) + ∫ (x : X), R p i x) - ∫ (x : X), A z p i x
 obtain ⟨I,B⟩ := master h i _ _ (fun a x=>x i-P a) t b M ht hb (fun a=>le_max_left 0 (z a-(1-t)*v a)) (by intro a;fun_prop) (by intros;simp [ee];abel) (fun x=>m (x i))
 --> I : Integrable (fun x => (∑ a ∈ range 16, max 0 (z a - (1 - t) * v a) / ‖x i - P a‖) * p x ^ 2) volume
 --> B : ∫ (x : X), (∑ a ∈ range 16, max 0 (z a - (1 - t) * v a) / ‖x i - P a‖) * p x ^ 2 ≤ (t * ∫ (x : X), T p i x) + (M ^ 2 / (2 * t) + (∑ a ∈ range 16, max 0 (z a - (1 - t) * v a)) * (3 / b) / 2)
 have J := (h.ai v i).const_mul (1-t)
 --> J : Integrable (fun x => (1 - t) * A v p i x) volume
 have K := integral_mono ((h.ai z i).sub J) I (fun x=>by
  --> x : X
  --> ⊢ (A z p i - fun x => (1 - t) * A v p i x) x ≤ (∑ a ∈ range 16, max 0 (z a - (1 - t) * v a) / ‖x i - P a‖) * p x ^ 2
  simp only [Pi.sub_apply,A]
  --> ⊢ (∑ a ∈ range 16, z a / ‖x i - P a‖) * p x ^ 2 - (1 - t) * ((∑ a ∈ range 16, v a / ‖x i - P a‖) * p x ^ 2) ≤ …
  rw [←mul_assoc,←sub_mul,mul_sum,←sum_sub_distrib]
  --> ⊢ (∑ x_1 ∈ range 16, (z x_1 / ‖x i - P x_1‖ - (1 - t) * (v x_1 / ‖x i - P x_1‖))) * p x ^ 2 ≤ …
  simp only [←mul_div_assoc,←sub_div]
  --> ⊢ (∑ x_1 ∈ range 16, (z x_1 - (1 - t) * v x_1) / ‖x i - P x_1‖) * p x ^ 2 ≤ …
  gcongr
  --> x : ℕ;  a✝ : x ∈ range 16  ⊢ z x - (1 - t) * v x ≤ max 0 (z x - (1 - t) * v x)
  exact le_max_right _ _)
 --> K : ∫ (x : X), (A z p i - fun x => (1 - t) * A v p i x) x ≤ ∫ (x : X), (∑ a ∈ range 16, max 0 (z a - (1 - t) * v a) / ‖x i - P a‖) * p x ^ 2
 rw [integral_sub' (h.ai z i) J,integral_const_mul] at K
 --> K : (∫ (a : X), A z p i a) - (1 - t) * ∫ (a : X), A v p i a ≤ …
 have : 0≤t*∫ x,R p i x := by unfold R;/-> ⊢ 0 ≤ t * ∫ (x : X), (∑ j < i, 1 / ‖x i - x j‖) * p x ^ 2 -/ positivity
 linarith
def EE (z) := (molecule 43 22 (nu z)).groundEnergy-nuclearRepulsion (nu z)
lemma low (h:G p) (z) : EE z≤en z p := by
 have B (f) (g:G f) := step g z z 1 1 (∑ a∈range 16,max 0 (z a-(1-1)*z a)) one_pos one_pos (fun y=>sum_le_sum fun a _=>mul_le_of_le_one_right (le_max_left _ _) (by simp [hh];/-> f : X → ℝ;  g : G f;  y : Space;  a : ℕ;  x✝ : a ∈ range 16  ⊢ 0 ≤ ‖y - P a‖ / √(‖y - P a‖ ^ 2 + 1) -/ positivity))
 --> B : ∀ (f : X → ℝ), G f → (1 - 1) * en z f - 43 * ((∑ a ∈ range 16, max 0 (z a - (1 - 1) * z a)) ^ 2 / (2 * 1) + (∑ a ∈ range 16, max 0 (z a - (1 - 1) * z a)) * (3 / 1) / 2) ≤ en z f
 simp only [sub_self,zero_mul] at B
 --> B : ∀ (f : X → ℝ), G f → 0 - 43 * ((∑ x ∈ range 16, max 0 (z x - 0)) ^ 2 / (2 * 1) + (∑ x ∈ range 16, max 0 (z x - 0)) * (3 / 1) / 2) ≤ en z f
 obtain ⟨c,B⟩ : ∃ c,∀ f,G f→c≤en z f := ⟨_,B⟩
 rw [EE,sub_le_iff_le_add,←h.e]
 --> ⊢ (molecule 43 22 (nu z)).groundEnergy ≤ (molecule 43 22 (nu z)).energy p
 refine csInf_le ⟨c+nuclearRepulsion (nu z),?_⟩ ⟨p,⟨h.d,h.s,h.a,h.n⟩,rfl⟩
 --> ⊢ c + nuclearRepulsion (nu z) ∈ lowerBounds ((molecule 43 22 (nu z)).energy '' {ψ | (molecule 43 22 (nu z)).IsState ψ})
 rintro _ ⟨f,⟨a,b,c,d⟩,rfl⟩
 --> B : ∀ (f : X → ℝ), G f → c✝ ≤ en z f;  f : (Fin 43 → Space) → ℝ;  a : ContDiff ℝ (↑⊤) f
 --> b : HasCompactSupport f;  c : (molecule 43 22 (nu z)).Allowed f
 --> d : ∫ (x : Fin 43 → Space), f x ^ 2 = 1
 --> ⊢ c✝ + nuclearRepulsion (nu z) ≤ (molecule 43 22 (nu z)).energy f
 have g:G f := ⟨a,b,c,d⟩
 linarith [g.e z,B f g]
lemma negE (z:ℕ→ℝ) (hz:∀ a∈range 16,0≤z a) : EE z≤0 := by
 obtain ⟨p,h⟩ := ex
 --> p : X → ℝ;  h : G p
 have c : Continuous fun s:ℝ=>∑ i,(s^2*(∫ x,T p i x)+s*∫ x,R p i x) := by fun_prop
 refine ge_of_tendsto ((c.tendsto' 0 0 (by simp)).mono_left (nhdsWithin_le_nhds (s:=Set.Ioi 0))) (eventually_nhdsWithin_of_forall fun s hs=>?_)
 --> s : ℝ;  hs : s ∈ Set.Ioi 0  ⊢ EE z ≤ ∑ i, ((s ^ 2 * ∫ (x : X), T p i x) + s * ∫ (x : X), R p i x)
 obtain ⟨f,g,e⟩ := dil h s hs
 --> f : X → ℝ;  g : G f
 --> e : ∀ (i : Fin 43), ∫ (x : X), T f i x = s ^ 2 * ∫ (x : X), T p i x ∧ ∫ (x : X), R f i x = s * ∫ (x : X), R p i x
 refine (low g z).trans (sum_le_sum fun i _=>?_)
 --> i : Fin 43;  x✝ : i ∈ univ
 --> ⊢ ((∫ (x : X), T f i x) + ∫ (x : X), R f i x) - ∫ (x : X), A z f i x ≤ (s ^ 2 * ∫ (x : X), T p i x) + s * ∫ (x : X), R p i x
 rw [(e i).1,(e i).2]
 --> ⊢ ((s ^ 2 * ∫ (x : X), T p i x) + s * ∫ (x : X), R p i x) - ∫ (x : X), A z f i x ≤ …
 exact sub_le_self _ (integral_nonneg fun x=>mul_nonneg (sum_nonneg fun a m=>div_nonneg (hz a m) (norm_nonneg _)) (sq_nonneg _))
lemma anti {b r s:ℝ} (h:0<b) (a:0≤r) (c:r≤ s) : hh b s≤hh b r := by
 have d := a.trans c
 --> d : 0 ≤ s
 have : r/√(r^2+b)≤ s/√(s^2+b) := by
  apply le_of_sq_le_sq _ (by positivity)
  --> ⊢ (r / √(r ^ 2 + b)) ^ 2 ≤ (s / √(s ^ 2 + b)) ^ 2
  rw [div_pow,div_pow,Real.sq_sqrt (by positivity),Real.sq_sqrt (by positivity),div_le_div_iff₀ (by positivity) (by positivity)]
  --> ⊢ r ^ 2 * (s ^ 2 + b) ≤ s ^ 2 * (r ^ 2 + b)
  nlinarith [pow_le_pow_left₀ a c 2]
 exact sub_le_sub_left this _
lemma shell (y:Space) : ∃ j<16,∃ m<401,∀ a∈range 16,0≤lo j a m ∧ lo j a m≤‖y-P a‖ := by
 obtain ⟨j,J,h⟩ := exists_min_image (range 16) (fun a=>‖y-P a‖) (by simp)
 --> j : ℕ;  J : j ∈ range 16;  h : ∀ x' ∈ range 16, ‖y - P j‖ ≤ ‖y - P x'‖
 refine ⟨j,mem_range.1 J,?_⟩
 --> ⊢ ∃ m < 401, ∀ a ∈ range 16, 0 ≤ lo j a m ∧ lo j a m ≤ ‖y - P a‖
 by_cases c:2≤‖y-P j‖
 --> c : 2 ≤ ‖y - P j‖
 · exact ⟨400,by simp,fun a m=>by simpa [lo] using c.trans (h a m)⟩
 --> c : ¬2 ≤ ‖y - P j‖
 have l := Nat.floor_le (show 0≤200*‖y-P j‖ by positivity)
 --> l : ↑⌊200 * ‖y - P j‖⌋₊ ≤ 200 * ‖y - P j‖
 have u := Nat.lt_floor_add_one (200*‖y-P j‖)
 --> u : 200 * ‖y - P j‖ < ↑⌊200 * ‖y - P j‖⌋₊ + 1
 generalize ⌊200*‖y-P j‖⌋₊=m at l u
 --> m : ℕ;  l : ↑m ≤ 200 * ‖y - P j‖;  u : 200 * ‖y - P j‖ < ↑m + 1
 have k:m<400 := by rify;/-> ⊢ ↑m < 400 -/ linarith
 refine ⟨m,by omega,fun a H=>?_⟩
 --> a : ℕ;  H : a ∈ range 16
 simp only [lo,k,if_true,dp]
 --> ⊢ 0 ≤ max (↑m / 200) (‖P j - P a‖ - (↑m + 1) / 200) ∧ max (↑m / 200) (‖P j - P a‖ - (↑m + 1) / 200) ≤ ‖y - P a‖
 refine ⟨by positivity,max_le ?_ ?_⟩ <;> linarith [h a H,norm_sub_le_norm_sub_add_norm_sub (P j) y (P a),norm_sub_rev y (P j)]
@[simp] lemma zap : ∀ a<16,0≤za a := by intro a h;/-> a : ℕ;  h : a < 16 -/ interval_cases a <;> norm_num [za]
@[simp] lemma zbp : ∀ a<16,0≤zb a := by intro a h;interval_cases a <;> norm_num [zb]
lemma compareE (z v:ℕ→ℝ) (t b M K:ℝ) (ht:0<t ∧ t<1) (hb:0<b) (hv:v=za ∨ v=zb)
 (H:∀ j<16,∀ m<401,∑ a∈range 16,max 0 (z a-(1-t)*v a)*hh (b^2) (lo j a m)≤M)
 (k:M^2/(2*t)+(∑ a∈range 16,max 0 (z a-(1-t)*v a))*(3/b)/2≤K) : EE v-43*K+nuclearRepulsion (nu z)≤(molecule 43 22 (nu z)).groundEnergy := by
 obtain ⟨p,h⟩ := ex
 --> p : X → ℝ;  h : G p
 refine le_csInf ⟨_,p,⟨h.d,h.s,h.a,h.n⟩,rfl⟩ ?_
 --> ⊢ ∀ b ∈ (molecule 43 22 (nu z)).energy '' {ψ | (molecule 43 22 (nu z)).IsState ψ}, … ≤ b
 rintro _ ⟨f,⟨a,e,c,d⟩,rfl⟩
 --> f : (Fin 43 → Space) → ℝ;  a : ContDiff ℝ (↑⊤) f;  e : HasCompactSupport f
 --> c : (molecule 43 22 (nu z)).Allowed f;  d : ∫ (x : Fin 43 → Space), f x ^ 2 = 1
 --> ⊢ EE v - 43 * K + nuclearRepulsion (nu z) ≤ (molecule 43 22 (nu z)).energy f
 have g:G f := ⟨a,e,c,d⟩
 have s := step g z v t b M ht.1 hb (fun y=>by
  --> y : Space  ⊢ ∑ a ∈ range 16, max 0 (z a - (1 - t) * v a) * hh (b ^ 2) ‖y - P a‖ ≤ M
  obtain ⟨j,J,m,L,u⟩ := shell y
  --> j : ℕ;  J : j < 16;  m : ℕ;  L : m < 401;  u : ∀ a ∈ range 16, 0 ≤ lo j a m ∧ lo j a m ≤ ‖y - P a‖
  exact (sum_le_sum fun a A=>mul_le_mul_of_nonneg_left (anti (pow_pos hb 2) (u a A).1 (u a A).2) (le_max_left _ _)).trans (H j J m L))
 --> s : (1 - t) * en v f - 43 * (M ^ 2 / (2 * t) + (∑ a ∈ range 16, max 0 (z a - (1 - t) * v a)) * (3 / b) / 2) ≤ en z f
 have n := negE v (by intro a m;rcases hv with rfl|rfl;/-> a : ℕ;  m : a ∈ range 16;  H : ∀ j < 16, ∀ m < 401, ∑ a ∈ range 16, max 0 (z a - (1 - t) * za a) * hh (b ^ 2) (lo j a m) ≤ M;  k : M ^ 2 / (2 * t) + (∑ a ∈ range 16, max 0 (z a - (1 - t) * za a)) * (3 / b) / 2 ≤ K;  s : (1 - t) * en za f - 43 * (M ^ 2 / (2 * t) + (∑ a ∈ range 16, max 0 (z a - (1 - t) * za a)) * (3 / b) / 2) ≤ en z f  ⊢ 0 ≤ za a -/ exacts [zap a (mem_range.1 m),zbp a (mem_range.1 m)])
 --> n : EE v ≤ 0
 linarith [g.e z,mul_le_mul_of_nonneg_left (low g v) (sub_nonneg.2 ht.2.le),mul_le_mul_of_nonneg_left n ht.1.le]

theorem main : Facts → Claim (-862.854) ∧ ¬Claim (586.792) := by
 rintro ⟨a,b,c,d,e,f⟩
 --> a : ∀ j < 16, ∀ m < 401, ∑ a ∈ range 16, max 0 (za a - (1 - 863e-4) * zb a) * hh (1.5073 ^ 2) (lo j a m) ≤ 1.6483114
 --> b : 1.6483114 ^ 2 / (2 * 863e-4) + (∑ a ∈ range 16, max 0 (za a - (1 - 863e-4) * zb a)) * (3 / 1.5073) / 2 ≤ 20.0859
 --> c : ∀ j < 16, ∀ m < 401, ∑ a ∈ range 16, max 0 (zb a - (1 - 0.115) * za a) * hh (1.9917 ^ 2) (lo j a m) ≤ 1.4979227
 --> d : 1.4979227 ^ 2 / (2 * 0.115) + (∑ a ∈ range 16, max 0 (zb a - (1 - 0.115) * za a)) * (3 / 1.9917) / 2 ≤ 13.6267
 --> e : 0.841 ≤ nr;  f : nr ≤ 0.843 ∧ True
 have A := compareE za zb 0.0863 1.5073 1.6483114 20.0859 (by norm_num) (by norm_num) (by norm_num) (by simpa using a) (by simpa using b)
 --> A : EE zb - 43 * 20.0859 + nuclearRepulsion (nu za) ≤ (molecule 43 22 (nu za)).groundEnergy
 have B := compareE zb za 0.115 1.9917 1.4979227 13.6267 (by norm_num) (by norm_num) (by norm_num) (by simpa using c) (by simpa using d)
 --> B : EE za - 43 * 13.6267 + nuclearRepulsion (nu zb) ≤ (molecule 43 22 (nu zb)).groundEnergy
 have x : changed=nu za := by norm_num [changed,nu,List.range_succ,za,P,px,py,pz]
 have y : nuclei=nu zb := by norm_num [nuclei,nu,List.range_succ,zb,P,px,py,pz]
 have z : nr=nuclearRepulsion (nu za)-nuclearRepulsion (nu zb) := by rw [nrep,nrep];/-> ⊢ nr = ∑ i ∈ range 16, ∑ j ∈ range (15 - i), za i * za (i + j + 1) / dd i (i + j + 1) - ∑ i ∈ range 16, ∑ j ∈ range (15 - i), zb i * zb (i + j + 1) / dd i (i + j + 1) -/ rfl
 unfold Claim quantity
 --> ⊢ -862.854 ≤ (molecule 43 22 changed).groundEnergy - (molecule 43 22 nuclei).groundEnergy ∧ ¬586.792 ≤ (molecule 43 22 changed).groundEnergy - (molecule 43 22 nuclei).groundEnergy
 rw [x,y]
 --> ⊢ -862.854 ≤ (molecule 43 22 (nu za)).groundEnergy - (molecule 43 22 (nu zb)).groundEnergy ∧ ¬586.792 ≤ (molecule 43 22 (nu za)).groundEnergy - (molecule 43 22 (nu zb)).groundEnergy
 unfold EE at A B
 --> A : (molecule 43 22 (nu zb)).groundEnergy - nuclearRepulsion (nu zb) - 43 * 20.0859 + nuclearRepulsion (nu za) ≤ …
 --> B : (molecule 43 22 (nu za)).groundEnergy - nuclearRepulsion (nu za) - 43 * 13.6267 + nuclearRepulsion (nu zb) ≤ …
 constructor <;> linarith
```
